# Pd³⁹⁺: beta decay: bounds proved in Lean

## Problem

I want rigorous lower and upper bounds on the probability that a sudden change of nuclear charge, as in beta decay, leaves the electrons unexcited in the palladium ion Pd³⁹⁺. The charge of the nucleus goes from 46 to 47, and nothing else changes. The probability is the squared overlap of the lowest states of total spin 3/2 before and after. The Hamiltonian is the nonrelativistic Coulomb one, with a fixed point nucleus.

## Result

The exact value is between 0.0 and 0.99999.

## The claim in Lean 4

```lean
import Mathlib

open MeasureTheory

abbrev Space := EuclideanSpace ℝ (Fin 3)

/-- `N` quantum particles: their masses, their potential energy, and a condition on their wave function. -/
structure Particles (N : ℕ) where
  mass : Fin N → ℝ
  potential : (Fin N → Space) → ℝ
  Allowed : ((Fin N → Space) → ℝ) → Prop

def Particles.IsState {N : ℕ} (S : Particles N) (ψ : (Fin N → Space) → ℝ) : Prop :=
  ContDiff ℝ (⊤ : ℕ∞) ψ ∧ HasCompactSupport ψ ∧ S.Allowed ψ ∧ ∫ x, ψ x ^ 2 = 1

noncomputable def kinetic {N : ℕ} (mass : Fin N → ℝ) (ψ : (Fin N → Space) → ℝ)
    (x : Fin N → Space) : ℝ :=
  ∑ i, ∑ k, fderiv ℝ ψ x (Pi.single i (EuclideanSpace.single k 1)) ^ 2 / (2 * mass i)

noncomputable def Particles.energy {N : ℕ} (S : Particles N) (ψ : (Fin N → Space) → ℝ) : ℝ :=
  ∫ x, (kinetic S.mass ψ x + S.potential x * ψ x ^ 2)

noncomputable def Particles.groundEnergy {N : ℕ} (S : Particles N) : ℝ :=
  sInf (S.energy '' {ψ | S.IsState ψ})

/-- The Pauli principle for electrons, of which the first `up` have spin up and the rest spin down. -/
def Pauli {N : ℕ} (up : ℕ) (ψ : (Fin N → Space) → ℝ) : Prop :=
  ∀ i j : Fin N, i ≠ j → (i.val < up ↔ j.val < up) → ∀ x, ψ (x ∘ Equiv.swap i j) = -ψ x

/-- The Coulomb energy of electrons at `x`, among nuclei given as (charge, position). -/
noncomputable def coulomb {N : ℕ} (nuclei : List (ℝ × Space)) (x : Fin N → Space) : ℝ :=
  ∑ i, ((∑ j ∈ Finset.Iio i, 1 / ‖x i - x j‖) - (nuclei.map fun n => n.1 / ‖x i - n.2‖).sum)

/-- The Coulomb repulsion of the nuclei, with each pair counted once. -/
noncomputable def nuclearRepulsion : List (ℝ × Space) → ℝ
  | [] => 0
  | n :: rest => (rest.map fun m => n.1 * m.1 / ‖n.2 - m.2‖).sum + nuclearRepulsion rest

/-- `N` electrons, `up` of them with spin up, among fixed nuclei. -/
noncomputable def molecule (N up : ℕ) (nuclei : List (ℝ × Space)) : Particles N where
  mass _ := 1
  potential x := coulomb nuclei x + nuclearRepulsion nuclei
  Allowed := Pauli up

/-- The same particles, with a further condition on their wave function. -/
def Particles.restrict {N : ℕ} (S : Particles N) (P : ((Fin N → Space) → ℝ) → Prop) : Particles N :=
  { S with Allowed := fun ψ => S.Allowed ψ ∧ P ψ }

/-- The same particles, with `V` added to their potential energy. -/
def Particles.perturb {N : ℕ} (S : Particles N) (V : (Fin N → Space) → ℝ) : Particles N :=
  { S with potential := fun x => S.potential x + V x }

/-- The energy levels, by the min-max principle. They are counted from 0, with multiplicity. -/
noncomputable def Particles.level {N : ℕ} (S : Particles N) (k : ℕ) : ℝ :=
  sInf {E | ∃ ψ : Fin (k + 1) → (Fin N → Space) → ℝ, ∀ c : Fin (k + 1) → ℝ, ∑ a, c a ^ 2 = 1 →
    S.IsState (∑ a, c a • ψ a) ∧ S.energy (∑ a, c a • ψ a) ≤ E}

noncomputable def mean {N : ℕ} (f ψ : (Fin N → Space) → ℝ) : ℝ :=
  ∫ x, f x * ψ x ^ 2

/-- The value of `A` in the ground state, or its least value if there are several: the lower limit of
`A ψ` as the energy of `ψ` tends to the lowest. -/
noncomputable def Particles.groundValue {N : ℕ} (S : Particles N) (A : ((Fin N → Space) → ℝ) → ℝ) : ℝ :=
  sSup {a | ∃ ε > 0, ∀ ψ, S.IsState ψ → S.energy ψ ≤ S.groundEnergy + ε → a ≤ A ψ}

/-- Fock's condition that the spin can't be raised. With `Pauli up`, it makes the total spin exactly `up - N / 2`. -/
def PureSpin {N : ℕ} (up : ℕ) (ψ : (Fin N → Space) → ℝ) : Prop :=
  ∀ j : Fin N, up ≤ j.val → ∀ x, ψ x = ∑ i : Fin N with i.val < up, ψ (x ∘ Equiv.swap i j)

/-- The value of `A` between the lowest states of `S` and `T`: the lower limit of `A ψ φ` as the
energies of `ψ` and `φ` tend to the lowest. -/
noncomputable def transitionValue {N M : ℕ} (S : Particles N) (T : Particles M)
    (A : ((Fin N → Space) → ℝ) → ((Fin M → Space) → ℝ) → ℝ) : ℝ :=
  sSup {a | ∃ ε > 0, ∀ ψ φ, S.IsState ψ → T.IsState φ →
    S.energy ψ ≤ S.groundEnergy + ε → T.energy φ ≤ T.groundEnergy + ε → a ≤ A ψ φ}

noncomputable def nuclei : List (ℝ × Space) :=
  [(46, !₂[0, 0, 0])]

noncomputable def decayed : List (ℝ × Space) :=
  [(47, !₂[0, 0, 0])]

noncomputable def before : Particles 7 :=
  (molecule 7 5 nuclei).restrict fun ψ =>
    PureSpin 5 ψ

noncomputable def after : Particles 7 :=
  (molecule 7 5 decayed).restrict fun ψ =>
    PureSpin 5 ψ

noncomputable def quantity : ℝ :=
  transitionValue before after fun ψ φ =>
    (∫ x, φ x * ψ x) ^ 2

def Claim (bound : ℝ) : Prop :=
  bound ≤ quantity
```

## Numerical facts

These assertions were checked in ball arithmetic. The proof assumes them, as the proposition `Facts` about exact real numbers, with their definitions in the namespace `Numerics`. A body of `...` stands for an array in the certificate.

```python
# Left out here: 62 repetitive lines, which define qm_gauss_derivative, qm_gauss_coefficient, qm_boys_down, qm_hermite_coulomb, qm_expansion, qm_product, qm_overlap, qm_slopes, qm_triple.

def ga(p: Nat) -> Real:
    return real(600) if p == 0 else real(80)
def gl(p: Nat, k: Nat) -> Nat:
    return 1 if p == k+1 or (p == 4 and k < 2) else 0
def ov(p: Nat,q: Nat,k: Nat) -> Real:
    return qm_overlap(ga(p),0,gl(p,k),ga(q),0,gl(q,k))
def gS(p: Nat,q: Nat) -> Real:
    return prod(ov(p,q,k) for k in range(3))
def gC(p: Nat,q: Nat) -> Real:
    return real(1) if p == q else real(0)
@table(5,5)
def gW(i: Nat,j: Nat) -> Real:
    return sum(gC(j,p)*sum(gS(p,q)*gC(i,q) for q in range(5)) for p in range(5))-sum(gW(k,j)*gW(k,i)/gW(k,k) for k in range(i))
@table(5,5)
def gU(i: Nat,p: Nat) -> Real:
    return (gC(i,p)-sum(gW(k,i)/sqrt(gW(k,k))*gU(k,p) for k in range(i)))/sqrt(gW(i,i))
assert all(0<gW(i,i) for i in range(5))
def gh(p: Nat,q: Nat) -> Real:
    return sum(prod(qm_slopes(ga(p),0,gl(p,j),ga(q),0,gl(q,j)) if j == k else ov(p,q,j) for j in range(3))/2 for k in range(3))+(-47)*(2*pi/(ga(p)+ga(q))*sum(qm_product(ga(p),0,gl(p,0),ga(q),0,gl(q,0),t0)*sum(qm_product(ga(p),0,gl(p,1),ga(q),0,gl(q,1),t1)*sum(qm_product(ga(p),0,gl(p,2),ga(q),0,gl(q,2),t2)*qm_hermite_coulomb(ga(p)+ga(q),t0,t1,t2,0,0,0) for t2 in range(gl(p,2)+gl(q,2)+1)) for t1 in range(gl(p,1)+gl(q,1)+1)) for t0 in range(gl(p,0)+gl(q,0)+1)))
def gg(p: Nat,q: Nat,r: Nat,s: Nat) -> Real:
    a=ga(p)+ga(q)
    b=ga(r)+ga(s)
    return 2*pi**2*sqrt(pi/(a+b))/(a*b)*sum(qm_product(ga(p),0,gl(p,0),ga(q),0,gl(q,0),t0)*sum(qm_product(ga(p),0,gl(p,1),ga(q),0,gl(q,1),t1)*sum(qm_product(ga(p),0,gl(p,2),ga(q),0,gl(q,2),t2)*sum(qm_product(ga(r),0,gl(r,0),ga(s),0,gl(s,0),u0)*sum(qm_product(ga(r),0,gl(r,1),ga(s),0,gl(s,1),u1)*sum(qm_product(ga(r),0,gl(r,2),ga(s),0,gl(s,2),u2)*((-1)**(u0+u1+u2)*qm_hermite_coulomb(a*b/(a+b),t0+u0,t1+u1,t2+u2,0,0,0)) for u2 in range(gl(r,2)+gl(s,2)+1)) for u1 in range(gl(r,1)+gl(s,1)+1)) for u0 in range(gl(r,0)+gl(s,0)+1)) for t2 in range(gl(p,2)+gl(q,2)+1)) for t1 in range(gl(p,1)+gl(q,1)+1)) for t0 in range(gl(p,0)+gl(q,0)+1))
def gP(n: Nat,p: Nat,q: Nat) -> Real:
    return sum(gU(i,p)*gU(i,q) for i in range(n))
assert show(sum((gP(5,p,q)+gP(2,p,q))*gh(p,q) for p in range(5) for q in range(5))+sum(((gP(5,p,q)+gP(2,p,q))*(gP(5,r,s)+gP(2,r,s))-gP(5,p,s)*gP(5,q,r)-gP(2,p,s)*gP(2,q,r))*gg(p,q,r,s) for p in range(5) for q in range(5) for r in range(5) for s in range(5))/2) < -2700
```

The calls to `show` printed:

```text
[-2755.518708459593860666513 +/- 5.03e-23]
```

## Proof

Comments that start with `-->` or `/->` are Lean's own output: what is new in the first goal and its hypotheses before the next tactic, apart from very long entries. In them, … is a subterm that hasn't changed since that goal or hypothesis was last shown.

```lean
-- Left out here: 982 repetitive declarations (Config, unit, unitOf, …, trial_internal).
section
open QM
noncomputable def dd (n) (a : ℕ → Orbital) (x : Fin n → Space) : ℝ := (Matrix.of fun i k : Fin n => a k (x i)).det
lemma occ (a x) : occupy 7 5 a a x = dd 5 a ![x 0,x 1,x 2,x 3,x 4] * dd 2 a ![x 5,x 6] / √(Slater.count 7 5) := by
  unfold occupy slater dd
  --> ⊢ (Matrix.of fun i k => sameSpin 5 i k * (fun i => if ↑i < 5 then a ↑i else a (↑i - 5)) k (x i)).det / √(Slater.count 7 5) = (Matrix.of fun i k => a (↑k) (![x 0, x 1, x 2, x 3, x 4] i)).det * (Matrix.of fun i k => a (↑k) (![x 5, x 6] i)).det / √(Slater.count 7 5)
  congr 1
  --> ⊢ (Matrix.of fun i k => sameSpin 5 i k * (fun i => if ↑i < 5 then a ↑i else a (↑i - 5)) k (x i)).det = (Matrix.of fun i k => a (↑k) (![x 0, x 1, x 2, x 3, x 4] i)).det * (Matrix.of fun i k => a (↑k) (![x 5, x 6] i)).det
  rw [← Matrix.det_fromBlocks_zero₂₁ _ 0, ← Matrix.det_submatrix_equiv_self (finSumFinEquiv (m:=5) (n:=2))]
  --> ⊢ (….submatrix ⇑finSumFinEquiv ⇑finSumFinEquiv).det = (Matrix.fromBlocks … 0 0 …).det
  congr 1
  --> ⊢ … ⇑finSumFinEquiv ⇑finSumFinEquiv = Matrix.fromBlocks … 0 0 …
  ext (i|i) (j|j) <;> fin_cases i <;> fin_cases j <;> first | exact one_mul _ | exact zero_mul _
set_option maxHeartbeats 4000000 in
lemma pl (a p q r s t u v) : dd 5 a ![p,q,r,s,t]*dd 2 a ![u,v] =
 dd 5 a ![u,q,r,s,t]*dd 2 a ![p,v]+dd 5 a ![p,u,r,s,t]*dd 2 a ![q,v]+dd 5 a ![p,q,u,s,t]*dd 2 a ![r,v]+dd 5 a ![p,q,r,u,t]*dd 2 a ![s,v]+dd 5 a ![p,q,r,s,u]*dd 2 a ![t,v] := by
  have h (x) : dd 5 a x = (Matrix.of fun i k : Fin 5 => a k (x i)).det := rfl
  simp [Matrix.det_succ_row_zero,Fin.sum_univ_succ,Fin.succAbove] at h
  simp only [h]
  simp [dd,Matrix.det_fin_two]
  ring
lemma spin (a) : PureSpin 5 (occupy 7 5 a a) := by
  intro j hj x
  simp only [occ, ← Finset.sum_div]
  congr 1
  have h (u v) : dd 2 a ![u,v] = -dd 2 a ![v,u] := by simp [dd,Matrix.det_fin_two]; ring
  rw [Finset.sum_filter,Fin.sum_univ_seven]
  obtain rfl|rfl : j=5 ∨ j=6 := by omega
  · simp [Equiv.swap_apply_def]; apply pl
  · simp [Equiv.swap_apply_def,h (x 5)]
    linarith [pl a (x 0) (x 1) (x 2) (x 3) (x 4) (x 6) (x 5)]
end

-- Module Tr
def Tr.Facts : Prop :=
  (∀ «i» : ℕ, «i» < (5 : ℕ) → ((0 : ℝ) < (Numerics.«gW» «i» «i»))) ∧
  ((((∑ «p» ∈ Finset.range (5 : ℕ), (∑ «q» ∈ Finset.range (5 : ℕ), (((Numerics.«gP» (5 : ℕ) «p» «q») + (Numerics.«gP» (2 : ℕ) «p» «q»)) * (Numerics.«gh» «p» «q»)))) + ((∑ «p» ∈ Finset.range (5 : ℕ), (∑ «q» ∈ Finset.range (5 : ℕ), (∑ «r» ∈ Finset.range (5 : ℕ), (∑ «s» ∈ Finset.range (5 : ℕ), ((((((Numerics.«gP» (5 : ℕ) «p» «q») + (Numerics.«gP» (2 : ℕ) «p» «q»)) * ((Numerics.«gP» (5 : ℕ) «r» «s») + (Numerics.«gP» (2 : ℕ) «r» «s»))) - ((Numerics.«gP» (5 : ℕ) «p» «s») * (Numerics.«gP» (5 : ℕ) «q» «r»))) - ((Numerics.«gP» (2 : ℕ) «p» «s») * (Numerics.«gP» (2 : ℕ) «q» «r»))) * (Numerics.«gg» «p» «q» «r» «s»)))))) / (2 : ℝ)))) < (-(2700 : ℝ))) ∧
  True
section
open QM Numerics
noncomputable def bs (p : ℕ) : Orbital := gto (ga p) 0 fun k => gl p k
lemma gap0 (p) : 0<ga p := by unfold ga; /-> ⊢ 0 < if p = 0 then 600 else 80 -/ split_ifs <;> norm_num
lemma bst (p) : Trial (bs p) := by have := gap0 p; unfold bs; /-> this : 0 < ga p  ⊢ Trial (gto (ga p) 0 fun k => gl p ↑k) -/ fun_prop (disch := assumption)
lemma zz : (!₂[0,0,0] : Space)=0 := by ext i; fin_cases i <;> rfl
lemma tri (h : Tr.Facts) : ∃ f : Config 7 → ℝ, Trial f ∧ Pauli 5 f ∧ PureSpin 5 f ∧ ∫ x, f x^2=1 ∧ after.energy f < -2700 := by
  have hp (p q) := add_pos (gap0 p) (gap0 q)
  --> hp : ∀ (p q : ℕ), 0 < ga p + ga q
  have pc (a b) : productCentre a 0 b 0=0 := by ext i; /-> i : Fin 3  ⊢ (productCentre a 0 b 0).ofLp i = WithLp.ofLp 0 i -/ simp [productCentre]
  have o : Orbitals 5 (combine 5 bs gU) := orbitals_of_gramSchmidt (fun p _ => bst p) gS gC gW
    (fun p _ q _ => by unfold bs gS; rw [gto_overlap (hp p q),Finset.prod_range]; /-> p : ℕ;  x✝¹ : p < 5;  q : ℕ;  x✝ : q < 5  ⊢ ∏ k, qm_overlap (ga p) (WithLp.ofLp 0 k) (gl p ↑k) (ga q) (WithLp.ofLp 0 k) (gl q ↑k) = ∏ i, ov p q ↑i -/ rfl)
    (fun j _ i _ => by rw [gW]; try simp [Finset.sum_range])
    (fun i p => by rw [gU]; try simp [Finset.sum_range])
    (by simpa using h.1)
  have o2 : Orbitals 2 (combine 5 bs gU) := ⟨fun i _ => o.trial i (by omega),fun i _ j _ => o.overlap i (by omega) j (by omega)⟩
  obtain ⟨a,b,c⟩ := occupy_spec (N:=7) o o2 rfl
  --> a : Trial (occupy 7 5 (combine 5 bs gU) (combine 5 bs gU))
  --> b : Pauli 5 (occupy 7 5 (combine 5 bs gU) (combine 5 bs gU))
  --> c : ∫ (x : Config 7), occupy 7 5 (combine 5 bs gU) (combine 5 bs gU) x ^ 2 = 1
  refine ⟨_,a,b,spin _,c,?_⟩
  --> ⊢ after.energy (occupy 7 5 (combine 5 bs gU) (combine 5 bs gU)) < -2700
  have h1 (p q) : form₁ (fun y => -(decayed.map fun n => n.1/‖y-n.2‖).sum) (bs p) (bs q)=gh p q := by
    have : (fun y => -(decayed.map fun n => n.1/‖y-n.2‖).sum)=fun y : Space => -47*(1/‖y-0‖) := by simp [decayed,zz,div_eq_mul_inv]
    rw [this,form₁_eq (by fun_prop) (bst p) (bst q)]
    --> ⊢ ∑ k, (∫ (x : Space), pd (unit k) (bs p) x * pd (unit k) (bs q) x) / 2 + ∫ (x : Space), -47 * (1 / ‖x - 0‖) * (bs p x * bs q x) = gh p q
    simp only [mul_assoc (-47:ℝ),integral_const_mul,bs,gto_slopes (hp p q),gto_coulomb (hp p q)]
    --> ⊢ ∑ x, (∏ x_1, if x_1 = x then qm_slopes (ga p) (WithLp.ofLp 0 x_1) (gl p ↑x_1) (ga q) (WithLp.ofLp 0 x_1) (gl q ↑x_1) else qm_overlap (ga p) (WithLp.ofLp 0 x_1) (gl p ↑x_1) (ga q) (WithLp.ofLp 0 x_1) (gl q ↑x_1)) / 2 + -47 * (2 * Real.pi / (ga p + ga q) * hermiteSum (ga p) 0 (fun k => gl p ↑k) (ga q) 0 (fun k => gl q ↑k) fun t => hermiteCoulomb 0 (ga p + ga q) t (productCentre (ga p) 0 (ga q) 0 - 0)) = gh p q
    unfold gh
    refine congrArg₂ _ ?_ ?_
    --> ⊢ … = ∑ k ∈ Finset.range 3, (∏ j ∈ Finset.range 3, if j = k then qm_slopes (ga p) 0 (gl p j) (ga q) 0 (gl q j) else ov p q j) / 2
    · simp only [Finset.sum_range,Finset.prod_range,Fin.val_inj]; /-> ⊢ … = ∑ x, (∏ x_1, if x_1 = x then qm_slopes (ga p) 0 (gl p ↑x_1) (ga q) 0 (gl q ↑x_1) else ov p q ↑x_1) / 2 -/ rfl
    --> ⊢ … = -47 * (2 * Real.pi / (ga p + ga q) * ∑ t0 ∈ Finset.range (gl p 0 + gl q 0 + 1), qm_product (ga p) 0 (gl p 0) (ga q) 0 (gl q 0) t0 * ∑ t1 ∈ Finset.range (gl p 1 + gl q 1 + 1), qm_product (ga p) 0 (gl p 1) (ga q) 0 (gl q 1) t1 * ∑ t2 ∈ Finset.range (gl p 2 + gl q 2 + 1), qm_product (ga p) 0 (gl p 2) (ga q) 0 (gl q 2) t2 * qm_hermite_coulomb (ga p + ga q) t0 t1 t2 0 0 0)
    · simp only [pc,sub_zero,hermiteCoulomb_eq]; /-> ⊢ -47 * (2 * Real.pi / (ga p + ga q) * hermiteSum (ga p) 0 (fun k => gl p ↑k) (ga q) 0 (fun k => gl q ↑k) fun t => qm_hermite_coulomb (ga p + ga q) (t 0) (t 1) (t 2) (WithLp.ofLp 0 0) (WithLp.ofLp 0 1) (WithLp.ofLp 0 2)) = … -/ rfl
  have h2 (p q r s) : ∫ y, ∫ z, (bs p*bs q) y*(bs r*bs s) z/‖y-z‖=gg p q r s := by
    simp only [Pi.mul_apply,bs,gto_repulsion (hp p q) (hp r s),pc,sub_zero,hermiteCoulomb_eq]; rfl
  change (molecule 7 5 decayed).energy _ < _
  --> ⊢ (molecule 7 5 decayed).energy (occupy 7 5 (combine 5 bs gU) (combine 5 bs gU)) < -2700
  rw [← form_self,(elements_molecule 7 5 decayed).density (P:=gP 5) (Q:=gP 2) (fun p _ => bst p) o o2 rfl (fun _ _ => rfl) (fun _ _ => rfl)]
  simp only [h1,h2,show nuclearRepulsion decayed=0 by simp [decayed,nuclearRepulsion],zero_add]
  --> ⊢ ∑ x ∈ Finset.range 5, ∑ x_1 ∈ Finset.range 5, (gP 5 x x_1 + gP 2 x x_1) * gh x x_1 + (∑ x ∈ Finset.range 5, ∑ x_1 ∈ Finset.range 5, ∑ x_2 ∈ Finset.range 5, ∑ x_3 ∈ Finset.range 5, ((gP 5 x x_1 + gP 2 x x_1) * (gP 5 x_2 x_3 + gP 2 x_2 x_3) - gP 5 x x_3 * gP 5 x_1 x_2 - gP 2 x x_3 * gP 2 x_1 x_2) * gg x x_1 x_2 x_3) / 2 < -2700
  exact h.2.1
end

-- Module Main
theorem Facts.Tr (h : _root_.Facts) : Tr.Facts :=
  ⟨h.1, h.2.1, trivial⟩
section
open QM
noncomputable def sy (Z : ℝ) := (molecule 7 5 [(Z,0)]).restrict (PureSpin 5)
noncomputable def TT (f : Config 7 → ℝ) := ∑ i, ∫ x, gradSqOf i f x
noncomputable def WW (f : Config 7 → ℝ) := ∑ i, ∫ x : Config 7, 1/‖x i-0‖*f x^2
noncomputable def VV (f : Config 7 → ℝ) := ∑ i, ∑ j ∈ Finset.Iio i, ∫ x : Config 7, 1/‖x i-x j‖*f x^2
lemma en (Z) {f} (h : Test f) : (sy Z).energy f=TT f/2+VV f-Z*WW f := by
  have t := h.trial
  --> t : Trial f
  rw [energy_eq (S:=sy Z) (regular_molecule 7 5 _).weight t]
  --> ⊢ ∑ i, (∫ (x : Config 7), gradSqOf i f x) / (2 * (sy Z).mass i) + ∫ (x : Fin 7 → Space), (sy Z).potential x * f x ^ 2 = TT f / 2 + VV f - Z * WW f
  have e (x) : (sy Z).potential x*f x^2 = (∑ i, ∑ j ∈ Finset.Iio i, 1/‖x i-x j‖*f x^2)-Z*∑ i, 1/‖x i-0‖*f x^2 := by
    simp [sy,Particles.restrict,molecule,coulomb,nuclearRepulsion,sub_mul,Finset.sum_mul,Finset.mul_sum,div_eq_mul_inv,mul_assoc]
  simp (disch := fun_prop) only [e,integral_sub,integral_finsetSum,integral_const_mul]
  --> ⊢ … + ((∑ x, ∑ i < x, ∫ (a : Fin 7 → Space), 1 / ‖a x - a i‖ * f a ^ 2) - Z * ∑ i, ∫ (a : Fin 7 → Space), 1 / ‖a i - 0‖ * f a ^ 2) = TT f / 2 + VV f - Z * WW f
  simp only [TT,VV,WW,show ∀ i, (sy Z).mass i=1 from fun _ => rfl,mul_one,Finset.sum_div,add_sub_assoc]
lemma sc {Z Y f} (r : QM.Regular (sy Z)) (h : (sy Y).IsState f) (t : ℝ) (ht : 0<t) :
    (sy Z).groundEnergy ≤ t^2*TT f/2+t*VV f-Z*t*WW f := by
  have s := similarity (N:=7) (LinearIsometryEquiv.refl ℝ Space) 0 ht
  simp only [LinearIsometryEquiv.coe_refl,id,add_zero,Nat.reduceMul] at s
  --> s : ∀ (ψ : Config 7 → ℝ), (∫ (x : Config 7), ψ fun i => t • x i) = (∫ (x : Config 7), ψ x) / t ^ 21 ∧ (Test ψ → Test fun x => ψ fun i => t • x i) ∧ ∀ (j : Fin 7) (x : Config 7), gradSqOf j (fun x => ψ fun i => t • x i) x = t ^ 2 * gradSqOf j ψ fun i => t • x i
  let g := fun x : Config 7 => f fun i => t • x i
  have tg : Test g := (s f).2.1 ⟨h.1,h.2.1⟩
  have a := r.le_groundEnergy_iff.1 le_rfl g tg ⟨fun i j a b x => h.2.2.1.1 i j a b (fun i => t • x i),fun j a x => h.2.2.1.2 j a (fun i => t • x i)⟩
  --> a : (sy Z).groundEnergy * ∫ (x : Fin 7 → Space), g x ^ 2 ≤ (sy Z).energy g
  have n : ∫ x, g x^2=1/t^21 := by rw [← h.2.2.2]; /-> ⊢ ∫ (x : Config 7), g x ^ 2 = (∫ (x : Fin 7 → Space), f x ^ 2) / t ^ 21 -/ exact (s fun x => f x^2).1
  have k (u : Config 7 → Space) (hu : ∀ x : Config 7, u (fun i => t • x i)=t • u x) : ∫ x, 1/‖u x‖*g x^2=t*((∫ x, 1/‖u x‖*f x^2)/t^21) := by
    rw [← (s _).1,← integral_const_mul]
    --> ⊢ … = ∫ (a : Config 7), t * (1 / ‖u fun i => t • a i‖ * (f fun i => t • a i) ^ 2)
    congr 1; ext x
    --> x : Config 7  ⊢ 1 / ‖u x‖ * g x ^ 2 = t * (1 / ‖u fun i => t • x i‖ * (f fun i => t • x i) ^ 2)
    simp only [hu,norm_smul,Real.norm_of_nonneg ht.le,g]; /-> ⊢ 1 / ‖u x‖ * (f fun i => t • x i) ^ 2 = t * (1 / (t * ‖u x‖) * (f fun i => t • x i) ^ 2) -/ field_simp
  have b : TT g=t^2*(TT f/t^21) := by
    simp only [TT,g,(s f).2.2,integral_const_mul,(s (gradSqOf _ f)).1,Finset.sum_div,Finset.mul_sum]
  have c : WW g=t*(WW f/t^21) := by
    simp only [WW,Finset.sum_div,Finset.mul_sum]
    --> ⊢ ∑ i, ∫ (x : Config 7), 1 / ‖x i - 0‖ * g x ^ 2 = ∑ i, t * ((∫ (x : Config 7), 1 / ‖x i - 0‖ * f x ^ 2) / t ^ 21)
    exact Finset.sum_congr rfl fun i _ => k _ (by simp)
  have d : VV g=t*(VV f/t^21) := by
    simp only [VV,Finset.sum_div,Finset.mul_sum]
    --> ⊢ ∑ i, ∑ j < i, ∫ (x : Config 7), 1 / ‖x i - x j‖ * g x ^ 2 = ∑ x, ∑ i < x, t * ((∫ (x_1 : Config 7), 1 / ‖x_1 x - x_1 i‖ * f x_1 ^ 2) / t ^ 21)
    exact Finset.sum_congr rfl fun i _ => Finset.sum_congr rfl fun j _ => k _ (by simp [smul_sub])
  rw [en Z tg,n,b,c,d] at a
  --> a : (sy Z).groundEnergy * (1 / t ^ 21) ≤ t ^ 2 * (TT f / t ^ 21) / 2 + t * (VV f / t ^ 21) - Z * (t * (WW f / t ^ 21))
  apply le_of_mul_le_mul_right (a.trans_eq (by ring)) (by positivity)
lemma df {Z Y f g} (h : (sy Z).IsState f) (k : (sy Y).IsState g) (c : ℝ) (hc : c=1 ∨ c= -1) :
    WW g-WW f ≤ 242200*(1-c*∫ x, g x*f x)+(TT f+TT g)/8650 := by
  have a : Test f := ⟨h.1,h.2.1⟩
  have b : Test g := ⟨k.1,k.2.1⟩
  have a' := a.trial
  --> a' : Trial f
  have b' := b.trial
  --> b' : Trial g
  have e (i : Fin 7) : (∫ x : Config 7, 1/‖x i-0‖*g x^2)-(∫ x : Config 7, 1/‖x i-0‖*f x^2) ≤ 34600*(1-c*∫ x, g x*f x)+((∫ x, gradSqOf i f x)+∫ x, gradSqOf i g x)/8650 := by
    have m : ∫ x : Config 7, (1/‖x i-0‖*g x^2-1/‖x i-0‖*f x^2) ≤ ∫ x : Config 7, (17300*(f x^2+g x^2-2*c*(g x*f x))+(1/34600)*(1/‖x i-0‖^2*f x^2+1/‖x i-0‖^2*g x^2)) := by
      refine integral_mono (by fun_prop) (by fun_prop) fun x => ?_
      --> x : Config 7
      --> ⊢ 1 / ‖x i - 0‖ * g x ^ 2 - 1 / ‖x i - 0‖ * f x ^ 2 ≤ 17300 * (f x ^ 2 + g x ^ 2 - 2 * c * (g x * f x)) + 1 / 34600 * (1 / ‖x i - 0‖ ^ 2 * f x ^ 2 + 1 / ‖x i - 0‖ ^ 2 * g x ^ 2)
      simp only [← one_div_pow]
      --> ⊢ … ≤ … + 1 / 34600 * ((1 / ‖x i - 0‖) ^ 2 * f x ^ 2 + (1 / ‖x i - 0‖) ^ 2 * g x ^ 2)
      generalize 1/‖x i-0‖=w
      --> w : ℝ  ⊢ w * g x ^ 2 - w * f x ^ 2 ≤ … + 1 / 34600 * (w ^ 2 * f x ^ 2 + w ^ 2 * g x ^ 2)
      have u := sq_nonneg (34600*(g x-c*f x)-w*(g x+c*f x))
      --> u : 0 ≤ (34600 * (g x - c * f x) - w * (g x + c * f x)) ^ 2
      have v := sq_nonneg (w*(g x-c*f x))
      --> v : 0 ≤ (w * (g x - c * f x)) ^ 2
      rcases hc with rfl|rfl <;> linarith
    simp (disch := fun_prop) only [integral_add,integral_sub,integral_const_mul,h.2.2.2,k.2.2.2] at m
    --> m : (∫ (a : Config 7), 1 / ‖a i - 0‖ * g a ^ 2) - ∫ (a : Config 7), 1 / ‖a i - 0‖ * f a ^ 2 ≤ 17300 * (1 + 1 - 2 * c * ∫ (a : Config 7), g a * f a) + 1 / 34600 * ((∫ (a : Config 7), 1 / ‖a i - 0‖ ^ 2 * f a ^ 2) + ∫ (a : Config 7), 1 / ‖a i - 0‖ ^ 2 * g a ^ 2)
    linarith [hardy_nucleus a i 0,hardy_nucleus b i 0]
  simp only [WW,TT,Fin.sum_univ_seven]
  linarith [e 0,e 1,e 2,e 3,e 4,e 5,e 6]
lemma fin0 (h : Tr.Facts) : 0≤quantity ∧ quantity≤0.99998999 := by
  obtain ⟨u,t,p,s,n,e⟩ := tri h
  --> u : Config 7 → ℝ;  t : Trial u;  p : Pauli 5 u;  s : PureSpin 5 u;  n : ∫ (x : Config 7), u x ^ 2 = 1
  --> e : after.energy u < -2700
  have ad (Z) : Admits (sy Z).Allowed u := ((smoothable_pauli 5).and (smoothable_spin 5)).admits t ⟨p,s⟩
  have r (Z) : QM.Regular (sy Z) := (regular_molecule 7 5 _).restrict (ad Z) (by rw [n]; norm_num) (by
    --> Z : ℝ
    --> ⊢ ∀ (t : ℝ) (f g : Config 7 → ℝ), Test f → Test g → PureSpin 5 f → PureSpin 5 g → PureSpin 5 fun x => t * f x + g x
    intro t f g _ _ a b j hj x
    --> t : ℝ;  f g : Config 7 → ℝ;  a✝¹ : Test f;  a✝ : Test g;  a : PureSpin 5 f;  b : PureSpin 5 g
    --> j : Fin 7;  hj : 5 ≤ ↑j;  x : Fin 7 → Space
    --> ⊢ (fun x => t * f x + g x) x = ∑ i with ↑i < 5, (fun x => t * f x + g x) (x ∘ ⇑(Equiv.swap i j))
    simp only [Finset.sum_add_distrib,← Finset.mul_sum,← a j hj x,← b j hj x])
  have ea : after=sy 47 := by unfold after decayed; rw [zz]; /-> ⊢ ((molecule 7 5 [(47, 0)]).restrict fun ψ => PureSpin 5 ψ) = sy 47 -/ rfl
  have eb : before=sy 46 := by unfold before nuclei; rw [zz]; /-> ⊢ ((molecule 7 5 [(46, 0)]).restrict fun ψ => PureSpin 5 ψ) = sy 46 -/ rfl
  have E := (r 47).groundEnergy_lt (E:= -2700) (ad 47) (by rwa [n,mul_one,← ea])
  --> E : (sy 47).groundEnergy < -2700
  have ex (Z) (ε : ℝ) (he : 0<ε) : ∃ f, (sy Z).IsState f ∧ (sy Z).energy f<(sy Z).groundEnergy+ε := by
    by_contra! c
    --> c : ∀ (f : (Fin 7 → Space) → ℝ), (sy Z).IsState f → (sy Z).groundEnergy + ε ≤ (sy Z).energy f
    --> ⊢ False
    linarith [(r Z).le_groundEnergy_iff_states.2 c]
  have su (A : Set ℝ) (b : ℝ) (z : 0∈A) (k : ∀ a∈A,a≤b) : 0≤ sSup A ∧ sSup A≤b := ⟨le_csSup ⟨b,k⟩ z,csSup_le ⟨0,z⟩ k⟩
  unfold quantity transitionValue
  rw [ea,eb]
  refine su _ _ ⟨1,one_pos,fun _ _ _ _ _ _ => sq_nonneg _⟩ ?_
  --> ⊢ ∀ a ∈ {a | ∃ ε > 0, ∀ (ψ φ : (Fin 7 → Space) → ℝ), (sy 46).IsState ψ → (sy 47).IsState φ → (sy 46).energy ψ ≤ (sy 46).groundEnergy + ε → (sy 47).energy φ ≤ (sy 47).groundEnergy + ε → a ≤ (fun ψ φ => (∫ (x : Fin 7 → Space), φ x * ψ x) ^ 2) ψ φ}, a ≤ 0.99998999
  rintro a ⟨ε,he,H⟩
  --> a ε : ℝ;  he : ε > 0
  --> H : ∀ (ψ φ : (Fin 7 → Space) → ℝ), (sy 46).IsState ψ → (sy 47).IsState φ → (sy 46).energy ψ ≤ (sy 46).groundEnergy + ε → (sy 47).energy φ ≤ (sy 47).groundEnergy + ε → a ≤ (fun ψ φ => (∫ (x : Fin 7 → Space), φ x * ψ x) ^ 2) ψ φ
  obtain ⟨f,F,ef⟩ := ex 46 (min ε 1e-15) (by positivity)
  --> f : (Fin 7 → Space) → ℝ;  F : (sy 46).IsState f
  --> ef : (sy 46).energy f < (sy 46).groundEnergy + min ε 1e-15
  obtain ⟨g,G,eg⟩ := ex 47 (min ε 1e-15) (by positivity)
  --> g : (Fin 7 → Space) → ℝ;  G : (sy 47).IsState g
  --> eg : (sy 47).energy g < (sy 47).groundEnergy + min ε 1e-15
  have m := min_le_left ε 1e-15
  --> m : min ε 1e-15 ≤ ε
  have m' := min_le_right ε 1e-15
  --> m' : min ε 1e-15 ≤ 1e-15
  refine (H f g F G (by linarith) (by linarith)).trans ?_
  --> ⊢ (fun ψ φ => (∫ (x : Fin 7 → Space), φ x * ψ x) ^ 2) f g ≤ 0.99998999
  rw [en _ ⟨F.1,F.2.1⟩] at ef
  --> ef : TT f / 2 + VV f - 46 * WW f < (sy 46).groundEnergy + min ε 1e-15
  rw [en _ ⟨G.1,G.2.1⟩] at eg
  --> eg : TT g / 2 + VV g - 47 * WW g < (sy 47).groundEnergy + min ε 1e-15
  have := sc (r 46) F 1.00000001 (by norm_num)
  --> this : (sy 46).groundEnergy ≤ 1.00000001 ^ 2 * TT f / 2 + 1.00000001 * VV f - 46 * 1.00000001 * WW f
  have := sc (r 46) F 0.99999999 (by norm_num)
  --> this : (sy 46).groundEnergy ≤ 0.99999999 ^ 2 * TT f / 2 + 0.99999999 * VV f - 46 * 0.99999999 * WW f
  have := sc (r 47) G 1.00000001 (by norm_num)
  --> this : (sy 47).groundEnergy ≤ 1.00000001 ^ 2 * TT g / 2 + 1.00000001 * VV g - 47 * 1.00000001 * WW g
  have := sc (r 47) G 0.99999999 (by norm_num)
  --> this : (sy 47).groundEnergy ≤ 0.99999999 ^ 2 * TT g / 2 + 0.99999999 * VV g - 47 * 0.99999999 * WW g
  have := sc (r 47) F (47/46) (by norm_num)
  --> this : (sy 47).groundEnergy ≤ (47 / 46) ^ 2 * TT f / 2 + 47 / 46 * VV f - 47 * (47 / 46) * WW f
  have := sc (r 46) G (46/47) (by norm_num)
  --> this : (sy 46).groundEnergy ≤ (46 / 47) ^ 2 * TT g / 2 + 46 / 47 * VV g - 46 * (46 / 47) * WW g
  have := df F G 1 (.inl rfl)
  --> this : WW g - WW f ≤ 242200 * (1 - 1 * ∫ (x : Fin 7 → Space), g x * f x) + (TT f + TT g) / 8650
  have := df F G (-1) (.inr rfl)
  --> this : WW g - WW f ≤ 242200 * (1 - -1 * ∫ (x : Fin 7 → Space), g x * f x) + (TT f + TT g) / 8650
  have : 0≤VV f := by unfold VV; /-> ⊢ 0 ≤ ∑ i, ∑ j < i, ∫ (x : Config 7), 1 / ‖x i - x j‖ * f x ^ 2 -/ positivity
  have : 0≤VV g := by unfold VV; /-> ⊢ 0 ≤ ∑ i, ∑ j < i, ∫ (x : Config 7), 1 / ‖x i - x j‖ * g x ^ 2 -/ positivity
  exact (sq_le_sq' (b:=(0.99999499:ℝ)) (by linarith) (by linarith)).trans (by norm_num)
theorem main : Facts → Claim (0.0) ∧ ¬Claim (0.99999) := fun h => by
  --> ⊢ Claim 0.0 ∧ ¬Claim 0.99999
  have := fin0 h.Tr
  --> this : 0 ≤ quantity ∧ quantity ≤ 0.99998999
  unfold Claim
  --> ⊢ 0.0 ≤ quantity ∧ ¬0.99999 ≤ quantity
  constructor <;> linarith [this.1,this.2]
end
```
